# Inverse localisation length of a disordered ladder: a lower bound proved in Lean

## Problem

A particle hops with amplitude 1 along the two legs and across the rungs of a ladder. Each site has an independent potential, uniform on [−2, 2]. Let M(n) be the product of the 4 by 4 transfer matrices of n rungs at energy 1/2. The number is the second largest Lyapunov exponent, which is the inverse of the localisation length: the limit of E[log ‖Λ²M(n)‖ − log ‖M(n)‖]/n, where Λ²M is the matrix of 2 by 2 minors of M and the logarithm is natural.

## Result

The exact value is at least 0.147680686586940611. This result is probabilistic: some of the numerical facts use random numbers, and the proof shows that the chance of a false bound passing is at most 10⁻⁹.

## The claim in Lean 4

```lean
import Mathlib

namespace Problem

noncomputable section

/-- The transfer matrix of a rung whose sites have potentials `a` and `b`. -/
def transfer (a b : ℝ) : Matrix (Fin 4) (Fin 4) ℝ :=
  !![1 / 2 - a, -1, -1, 0;
     -1, 1 / 2 - b, 0, -1;
     1, 0, 0, 0;
     0, 1, 0, 0]

/-- The potentials are `4 * u - 2`, where `u` is uniform in the unit cube. -/
def product {n : ℕ} (u : Fin n × Fin 2 → ℝ) : Matrix (Fin 4) (Fin 4) ℝ :=
  (List.ofFn fun k => transfer (4 * u (k, 0) - 2) (4 * u (k, 1) - 2)).prod

def entryNorm (M : Matrix (Fin 4) (Fin 4) ℝ) : ℝ := Real.sqrt (∑ i, ∑ j, M i j ^ 2)

def minorNorm (M : Matrix (Fin 4) (Fin 4) ℝ) : ℝ :=
  Real.sqrt (∑ i, ∑ j, ∑ k, ∑ l, (M i k * M j l - M i l * M j k) ^ 2)

def meanLog (n : ℕ) : ℝ :=
  ∫ u in Set.Icc (0 : Fin n × Fin 2 → ℝ) 1,
    (Real.log (minorNorm (product u)) - Real.log (entryNorm (product u)))

end

end Problem

noncomputable def value : ℝ :=
  Filter.limsup (fun n : ℕ => Problem.meanLog n / (n : ℝ)) Filter.atTop

def Lower (b : ℝ) : Prop := b ≤ value

def Upper (b : ℝ) : Prop := value ≤ b
```

## Numerical facts

The proof assumes some finite numerical facts, as the proposition `Facts`, with their definitions in the namespace `Numerics`. They were checked in ball arithmetic by a generated program, which isn't shown.

Some assertions are random. `Passes d` says that those hold for a draw `d` of independent uniform numbers, whose law is `Chance.law`. Of them, `Facts` says only that they hold with probability above 10⁻⁹.

## Proof

Comments that start with `-->` or `/->` are Lean's own output: what is new in the first goal and its hypotheses before the next tactic, apart from very long entries. In them, … is a subterm that hasn't changed since that goal or hypothesis was last shown.

```lean
-- Left out here: 2114 repetitive declarations (hmRun, «_aux_Proof___elabRules_tacticHm[_,,]_1», rtab, …, lower).
theorem main : Facts → Lower (0.147680686586940611) := by
  intro h; unfold Facts at h
  (repeat obtain ⟨_, h⟩ : _ ∧ _ := h); clear h
  --> left✝¹¹ : ∀ i < 223, ∀ j < 223 - i, ∀ k < 223 - i - j, Numerics.loff (256 * i + j) + k < 1873200 ∧ Numerics.ldec (Numerics.loff (256 * i + j) + k) = 256 * (256 * i + j) + k
  --> left✝⁹ : ∀ w < 101, 0 < Numerics.lcen w 0 0 ∧ Numerics.lcen w 1 0 ^ 2 < Numerics.lcen w 0 0 * Numerics.lcen w 2 0 ∧ 0 < Numerics.cabs (Numerics.lcen w 1 0) (Numerics.lcen w 1 1) ∧ 0 < Numerics.cabs (Numerics.lint w 4 0) (Numerics.lint w 4 1)
  --> left✝⁸ : ∀ i < 108, ∀ j < 108, 1657380 ≤ Numerics.loff (256 * (115 + i) + j)
  --> left✝⁶ : ∀ c < Numerics.rpar 0, (c = Numerics.tn c 9 ∨ Numerics.tkid c (Numerics.tn c 8) = 1) ∧ (Numerics.tn c 9 ≠ 10 ∨ Numerics.live c = 0)
  --> left✝³ : ∀ a < 11, ∀ b < 11, (∑ l ∈ Finset.range (min a b + 1), ↑(Numerics.rhil (16 * a + l) % 9223372036854775808) * ↑(Numerics.rhil (16 * b + l) % 9223372036854775808) * ↑(2 * l + 1)) * ↑(a + b + 1) = 5342931457063200 ^ 2
  --> left✝² : Numerics.rbound ≤ 1 ∧ Numerics.side < 2 ∧ Numerics.njob < 4294967296 ∧ Numerics.rvalue 0 ≤ 0 ∧ 0 < Numerics.rvalue 1
  --> left✝¹ : Numerics.side = 1 ∧ 0.147680686586940611 < Numerics.lbound 1 (-1286) + (-Numerics.rbound - 3e-15)
  --> left✝ : 1 / 10 ^ 9 < Chance.law.real {d | Passes d}  ⊢ Lower 0.147680686586940611
  have : Fact gridFacts := ⟨by (repeat refine And.intro (by with_reducible assumption) ?_); /-> ⊢ True -/ trivial⟩
  have : Fact rpFacts := ⟨by (repeat refine And.intro (by with_reducible assumption) ?_); trivial⟩
  have : Fact lgFacts := ⟨by (repeat refine And.intro (by with_reducible assumption) ?_); trivial⟩
  rename _ < Chance.law.real _ => p; rename Numerics.side = _ ∧ _ => q
  --> q : Numerics.side = 1 ∧ 0.147680686586940611 < Numerics.lbound 1 (-1286) + (-Numerics.rbound - 3e-15)
  --> p : 1 / 10 ^ 9 < Chance.law.real {d | Passes d}
  refine Fn.lower ?_ ?_ (by norm_num at q ⊢; exact q) <;> refine p.trans_le (MeasureTheory.measureReal_mono fun _ h => ⟨?_, trivial⟩)
  --> x✝ : Chance.Draw;  h : x✝ ∈ {d | Passes d}
  --> ⊢ 199500 ≤ Numerics.draws x✝ 0 528000000 ∧ ∀ t < 1, Numerics.rtrial (Chance.part x✝ (2 * t)) (Chance.part x✝ (2 * t + 1)) = 0
  exacts [h.2.1, h.1]
```
